# Energy of a chain of 5 units of nylon 6 (C₃₀H₅₇N₅O₅): bounds proved in Lean

## Problem

I want rigorous lower and upper bounds on the ground-state energy of a chain of 5 units of nylon 6 (C₃₀H₅₇N₅O₅), in hartree. It has 312 electrons, whose total spin is free. The Hamiltonian is the nonrelativistic Coulomb one, with fixed point nuclei, and the energy includes their repulsion. The Lean file below gives their positions in bohr.

## Result

The exact value is between -2708.61 and -1799.69. The bounds differ by 34% of the size of the lower one.

## The claim in Lean 4

```lean
import Mathlib

open MeasureTheory

abbrev Space := EuclideanSpace ℝ (Fin 3)

/-- `N` quantum particles: their masses, their potential energy, and a condition on their wave function. -/
structure Particles (N : ℕ) where
  mass : Fin N → ℝ
  potential : (Fin N → Space) → ℝ
  Allowed : ((Fin N → Space) → ℝ) → Prop

def Particles.IsState {N : ℕ} (S : Particles N) (ψ : (Fin N → Space) → ℝ) : Prop :=
  ContDiff ℝ (⊤ : ℕ∞) ψ ∧ HasCompactSupport ψ ∧ S.Allowed ψ ∧ ∫ x, ψ x ^ 2 = 1

noncomputable def kinetic {N : ℕ} (mass : Fin N → ℝ) (ψ : (Fin N → Space) → ℝ)
    (x : Fin N → Space) : ℝ :=
  ∑ i, ∑ k, fderiv ℝ ψ x (Pi.single i (EuclideanSpace.single k 1)) ^ 2 / (2 * mass i)

noncomputable def Particles.energy {N : ℕ} (S : Particles N) (ψ : (Fin N → Space) → ℝ) : ℝ :=
  ∫ x, (kinetic S.mass ψ x + S.potential x * ψ x ^ 2)

noncomputable def Particles.groundEnergy {N : ℕ} (S : Particles N) : ℝ :=
  sInf (S.energy '' {ψ | S.IsState ψ})

/-- The Pauli principle for electrons, of which the first `up` have spin up and the rest spin down. -/
def Pauli {N : ℕ} (up : ℕ) (ψ : (Fin N → Space) → ℝ) : Prop :=
  ∀ i j : Fin N, i ≠ j → (i.val < up ↔ j.val < up) → ∀ x, ψ (x ∘ Equiv.swap i j) = -ψ x

/-- The Coulomb energy of electrons at `x`, among nuclei given as (charge, position). -/
noncomputable def coulomb {N : ℕ} (nuclei : List (ℝ × Space)) (x : Fin N → Space) : ℝ :=
  ∑ i, ((∑ j ∈ Finset.Iio i, 1 / ‖x i - x j‖) - (nuclei.map fun n => n.1 / ‖x i - n.2‖).sum)

/-- The Coulomb repulsion of the nuclei, with each pair counted once. -/
noncomputable def nuclearRepulsion : List (ℝ × Space) → ℝ
  | [] => 0
  | n :: rest => (rest.map fun m => n.1 * m.1 / ‖n.2 - m.2‖).sum + nuclearRepulsion rest

/-- `N` electrons, `up` of them with spin up, among fixed nuclei. -/
noncomputable def molecule (N up : ℕ) (nuclei : List (ℝ × Space)) : Particles N where
  mass _ := 1
  potential x := coulomb nuclei x + nuclearRepulsion nuclei
  Allowed := Pauli up

/-- The same particles, with a further condition on their wave function. -/
def Particles.restrict {N : ℕ} (S : Particles N) (P : ((Fin N → Space) → ℝ) → Prop) : Particles N :=
  { S with Allowed := fun ψ => S.Allowed ψ ∧ P ψ }

/-- The same particles, with `V` added to their potential energy. -/
def Particles.perturb {N : ℕ} (S : Particles N) (V : (Fin N → Space) → ℝ) : Particles N :=
  { S with potential := fun x => S.potential x + V x }

/-- The energy levels, by the min-max principle. They are counted from 0, with multiplicity. -/
noncomputable def Particles.level {N : ℕ} (S : Particles N) (k : ℕ) : ℝ :=
  sInf {E | ∃ ψ : Fin (k + 1) → (Fin N → Space) → ℝ, ∀ c : Fin (k + 1) → ℝ, ∑ a, c a ^ 2 = 1 →
    S.IsState (∑ a, c a • ψ a) ∧ S.energy (∑ a, c a • ψ a) ≤ E}

noncomputable def mean {N : ℕ} (f ψ : (Fin N → Space) → ℝ) : ℝ :=
  ∫ x, f x * ψ x ^ 2

/-- The value of `A` in the ground state, or its least value if there are several: the lower limit of
`A ψ` as the energy of `ψ` tends to the lowest. -/
noncomputable def Particles.groundValue {N : ℕ} (S : Particles N) (A : ((Fin N → Space) → ℝ) → ℝ) : ℝ :=
  sSup {a | ∃ ε > 0, ∀ ψ, S.IsState ψ → S.energy ψ ≤ S.groundEnergy + ε → a ≤ A ψ}

noncomputable def nuclei : List (ℝ × Space) :=
  [(7, !₂[-0.998, 6.65, -30.073]), (6, !₂[-0.517, 5.96, -27.448]), (6, !₂[-0.467, 3.087, -27.163]),
   (6, !₂[0.263, 2.207, -24.502]), (6, !₂[-1.64, 2.994, -22.465]), (6, !₂[-0.995, 1.878, -19.878]),
   (6, !₂[-1.627, -0.913, -19.646]), (8, !₂[-2.8, -2.106, -21.246]), (7, !₂[-0.789, -1.95, -17.399]),
   (6, !₂[-0.997, -4.645, -16.952]), (6, !₂[-0.873, -5.315, -14.146]), (6, !₂[1.728, -4.807, -12.981]),
   (6, !₂[1.998, -5.839, -10.291]), (6, !₂[0.226, -4.578, -8.39]), (6, !₂[0.711, -5.466, -5.705]),
   (8, !₂[2.344, -7.005, -5.134]), (7, !₂[-0.885, -4.35, -3.974]), (6, !₂[-0.729, -4.897, -1.296]),
   (6, !₂[1.376, -3.387, -0.019]), (6, !₂[1.413, -3.862, 2.831]), (6, !₂[3.681, -2.674, 4.188]),
   … (24 more lines like those above)
   (1, !₂[-3.981, -3.735, 23.877]), (1, !₂[1.467, -2.102, 25.032]), (1, !₂[-1.31, -0.646, 26.225]),
   (1, !₂[0.584, -3.532, 29.46])]

noncomputable def quantity : ℝ :=
  (molecule 312 156 nuclei).groundEnergy

def Claim (bound : ℝ) : Prop :=
  bound ≤ quantity
```

## Numerical facts

These assertions were checked in ball arithmetic. The proof assumes them, as the proposition `Facts` about exact real numbers, with their definitions in the namespace `Numerics`. A body of `...` stands for an array in the certificate.

```python
# Left out here: 62 repetitive lines, which define qm_gauss_derivative, qm_gauss_coefficient, qm_boys_down, qm_hermite_coulomb, qm_expansion, qm_product, qm_overlap, qm_slopes, qm_triple.

@table(97)
def nZ(a: Nat) -> Real:
    return real(7) if a == 0 else real(6) if a == 1 else real(6) if a == 2 else real(6) if a == 3 else real(6) if a == 4 else real(6) if a == 5 else real(6) if a == 6 else real(8) if a == 7 else real(7) if a == 8 else real(6) if a == 9 else real(6) if a == 10 else real(6) if a == 11 else real(6) if a == 12 else real(6) if a == 13 else real(6) if a == 14 else real(8) if a == 15 else real(7) if a == 16 else real(6) if a == 17 else real(6) if a == 18 else real(6) if a == 19 else real(6) if a == 20 else real(6) if a == 21 else real(6) if a == 22 else real(8) if a == 23 else real(7) if a == 24 else real(6) if a == 25 else real(6) if a == 26 else real(6) if a == 27 else real(6) if a == 28 else real(6) if a == 29 else real(6) if a == 30 else real(8) if a == 31 else real(7) if a == 32 else real(6) if a == 33 else real(6) if a == 34 else real(6) if a == 35 else real(6) if a == 36 else real(6) if a == 37 else real(6) if a == 38 else real(8) if a == 39 else real(1) if a == 40 else real(1) if a == 41 else real(1) if a == 42 else real(1) if a == 43 else real(1) if a == 44 else real(1) if a == 45 else real(1) if a == 46 else real(1) if a == 47 else real(1) if a == 48 else real(1) if a == 49 else real(1) if a == 50 else real(1) if a == 51 else real(1) if a == 52 else real(1) if a == 53 else real(1) if a == 54 else real(1) if a == 55 else real(1) if a == 56 else real(1) if a == 57 else real(1) if a == 58 else real(1) if a == 59 else real(1) if a == 60 else real(1) if a == 61 else real(1) if a == 62 else real(1) if a == 63 else real(1) if a == 64 else real(1) if a == 65 else real(1) if a == 66 else real(1) if a == 67 else real(1) if a == 68 else real(1) if a == 69 else real(1) if a == 70 else real(1) if a == 71 else real(1) if a == 72 else real(1) if a == 73 else real(1) if a == 74 else real(1) if a == 75 else real(1) if a == 76 else real(1) if a == 77 else real(1) if a == 78 else real(1) if a == 79 else real(1) if a == 80 else real(1) if a == 81 else real(1) if a == 82 else real(1) if a == 83 else real(1) if a == 84 else real(1) if a == 85 else real(1) if a == 86 else real(1) if a == 87 else real(1) if a == 88 else real(1) if a == 89 else real(1) if a == 90 else real(1) if a == 91 else real(1) if a == 92 else real(1) if a == 93 else real(1) if a == 94 else real(1) if a == 95 else real(1)
# Left out here: 6 repetitive lines, which define nX, vv.

def tt(a: Nat) -> Real: ...
def bb(a: Nat) -> Real: ...
def ww() -> Real: ...
def mu() -> Real: ...
def XN(a: Nat, k: Nat) -> Nat: ...
@table(16002)
def rad(k: Nat) -> Real:
    return sqrt(real(k)/250)
@table(97)
def lev(a: Nat) -> Real:
    return (nZ(a)/tt(a))**2/8 if a < 40 else (nZ(a)/tt(a))**2/2
def cst(a: Nat) -> Real:
    return 3*(nZ(a)/tt(a))**2/8 if a < 40 else real(0)
def gau(a: Nat, k: Nat) -> Real:
    return exp(-2*bb(a)*rad(k)**2)
def sof(a: Nat, k: Nat) -> Real:
    return 2*(1/sqrt(ww()+vv(a)))/sqrt(pi)*boys(0,(1/sqrt(ww()+vv(a)))**2*rad(k)**2)
def pol(a: Nat, k: Nat) -> Real:
    return lev(a)+3*bb(a)-2*bb(a)**2*rad(k)**2
@table(2,97,16001)
def cel(m: Nat, a: Nat, k: Nat) -> Real:
    return tt(a)*gau(a,k) if m == 0 else (nZ(a)*(min(2*bb(a)*rad(k+1),2*bb(a)*rad(k+1) if k == 0 else (1-gau(a,k+1))/rad(k))-sof(a,k+1))+tt(a)*max(gau(a,k)*pol(a,k),gau(a,k+1)*pol(a,k)) if k < 16000 else nZ(a)*(max(0,1-erf(1/sqrt(ww()+vv(a))*rad(k)))/rad(k)))
@table(2,97,16001)
def cum(m: Nat, a: Nat, k: Nat) -> Real:
    return real(0) if k == 0 else cum(m,a,k-1)+max(0,cel(m,a,k)-cel(m,a,k-1))
def dlo(c: Nat, x: Nat, s: Nat) -> Nat:
    return (x-(c+1))+(c-(x+s+1))
def dhi(c: Nat, x: Nat, s: Nat) -> Nat:
    return max(x+s+1-c,c+1-x)
def rng(m: Nat, a: Nat, i: Nat, j: Nat) -> Real:
    return cel(m,a,i)+cum(m,a,j)-cum(m,a,i)
def ilo(a: Nat, x: Nat, y: Nat, z: Nat, s: Nat) -> Nat:
    return min(16000,(dlo(XN(a,0),x,s)**2+dlo(XN(a,1),y,s)**2+dlo(XN(a,2),z,s)**2)//4000)
def ihi(a: Nat, x: Nat, y: Nat, z: Nat, s: Nat) -> Nat:
    return min(16000,(dhi(XN(a,0),x,s)**2+dhi(XN(a,1),y,s)**2+dhi(XN(a,2),z,s)**2)//4000)
def cap(m: Nat) -> Real:
    return real(1) if m == 0 else mu()
def okb(m: Nat, n: Nat, x: Nat, y: Nat, z: Nat) -> Nat:
    return 1 if sum(rng(m,a,ilo(a,x,y,z,2**n),ihi(a,x,y,z,2**n)) for a in range(97)) <= cap(m) else (0 if n == 0 else 1 if all(all(all(okb(m,n-1,x+i*2**(n-1),y+j*2**(n-1),z+k*2**(n-1)) == 1 for k in range(2)) for j in range(2)) for i in range(2)) else 0)
assert 0 < ww()
assert all(0 < vv(a) and 0 < tt(a) and 0 < bb(a) and 0 < nZ(a) and pol(a,16000) < 0 for a in range(97))
assert all(all(abs(1000*nX(a,k)+65536-real(XN(a,k))) <= 1 and abs(nX(a,k)) <= 57 for k in range(3)) for a in range(97))
assert all(okb(m,17,0,0,0) == 1 and sum(cel(m,a,16000) for a in range(97)) <= cap(m) for m in range(2))
def ndi(a: Nat, b: Nat) -> Real:
    return sum((nX(a,k)-nX(b,k))**2 for k in range(3))
selfE = sum(sum(nZ(a)*(2*(1/sqrt(vv(a)+vv(b)))/sqrt(pi)*boys(0,(1/sqrt(vv(a)+vv(b)))**2*ndi(a,b)))*nZ(b) for b in range(97)) for a in range(97))/2
assert -2708.61 <= show(nRep-selfE-312*(mu()+1/sqrt(2*pi*ww()))-2*sum(tt(a)*cst(a) for a in range(97)))

def ex(p: Nat) -> Real: ...
def ce(p: Nat, k: Nat) -> Real: ...
def co(i: Nat, p: Nat) -> Real: ...
@table(543,543)
def pA(p: Nat, q: Nat) -> Real:
    return ex(p)+ex(q)
@table(543,543,3)
def pC(p: Nat, q: Nat, k: Nat) -> Real:
    return (ex(p)*ce(p,k)+ex(q)*ce(q,k))/pA(p,q)
@table(543,543)
def pK(p: Nat, q: Nat) -> Real:
    return prod(qm_product(ex(p),ce(p,k),0,ex(q),ce(q,k),0,0) for k in range(3))/pA(p,q)
@table(543,543)
def pS(p: Nat, q: Nat) -> Real:
    return prod(qm_overlap(ex(p),ce(p,k),0,ex(q),ce(q,k),0) for k in range(3))
@table(543,543)
def pH(p: Nat, q: Nat) -> Real:
    return sum(prod(qm_slopes(ex(p),ce(p,j),0,ex(q),ce(q,j),0) if j == k else qm_overlap(ex(p),ce(p,j),0,ex(q),ce(q,j),0) for j in range(3))/2 for k in range(3))-sum(nZ(a)*(2*pi*pK(p,q)*boys(0,pA(p,q)*sum((pC(p,q,k)-nX(a,k))**2 for k in range(3)))) for a in range(97))
@table(156,543)
def pSC(i: Nat, p: Nat) -> Real:
    return sum(pS(p,q)*co(i,q) for q in range(543))
@table(156,156)
def pW(i: Nat, j: Nat) -> Real:
    return sum(co(j,p)*pSC(i,p) for p in range(543))-sum(pW(k,j)*pW(k,i)/pW(k,k) for k in range(i))
@table(156,543)
def pU(i: Nat, p: Nat) -> Real:
    return (co(i,p)-sum(pW(k,i)/sqrt(pW(k,k))*pU(k,p) for k in range(i)))/sqrt(pW(i,i))
@table(543,543)
def pP(p: Nat, q: Nat) -> Real:
    return sum(pU(i,p)*pU(i,q) for i in range(156))
@table(543)
def pD(p: Nat) -> Real:
    return sqrt(pP(p,p))*1.001
@table(543,543)
def pB(p: Nat, q: Nat) -> Real:
    return abs(pK(p,q))*pD(p)*pD(q)
def pF(p: Nat, q: Nat, r: Nat, s: Nat) -> Real:
    return boys(0,pA(p,q)*pA(r,s)/(pA(p,q)+pA(r,s))*((pC(p,q,0)-pC(r,s,0))**2+(pC(p,q,1)-pC(r,s,1))**2+(pC(p,q,2)-pC(r,s,2))**2))/sqrt(pA(p,q)+pA(r,s))
def pT(p: Nat, q: Nat, r: Nat, s: Nat) -> Real:
    return (4*pP(p,q)*pP(r,s)-pP(p,s)*pP(q,r)-pP(p,r)*pP(q,s))*(pK(p,q)*pK(r,s)*pF(p,q,r,s))
def wt(p: Nat, q: Nat) -> Real:
    return real(1) if p == q else real(2)
assert all(1/16 <= ex(p) for p in range(543))
assert all(0 < pW(i,i) for i in range(156))
assert all(all(abs(pP(p,q)) <= pD(p)*pD(q) for q in range(543)) for p in range(543))
@table(543)
def pV(r: Nat) -> Real:
    return sum(wt(r,s)*pB(r,s) for s in range(r+1))
def pR(p: Nat, r: Nat) -> Real:
    return sum(wt(p,q)*(12*pB(p,q)*pV(r) if pB(p,q) < 0.000000001 else sum(wt(r,s)*(12*pB(p,q)*pB(r,s) if pB(p,q)*pB(r,s) < 0.0000000002 else pT(p,q,r,s)) for s in range(r+1))) for q in range(p+1))
assert show(nRep+sum(sum((pP(p,q)+pP(p,q))*pH(p,q) for q in range(543)) for p in range(543))+pi**2*sqrt(pi)*sum(sum(wt(p,r)*pR(p,r) for r in range(p+1)) for p in range(543))) < -1799.69
```

The certificate's arrays, by value or by size: ex: 543; ce: 543 × 3; co: 156 × 543; vv: 97; tt: 97; bb: 97; ww = 0.22032316710850738; mu = 1.3475741087406699; XN: 97 × 3.

The calls to `show` printed:

```text
[-2708.607497622873376175833 +/- 2.04e-22]
[-1799.774339576521202992820 +/- 2.66e-22]
```

## Proof

Comments that start with `-->` or `/->` are Lean's own output: what is new in the first goal and its hypotheses before the next tactic, apart from very long entries. In them, … is a subterm that hasn't changed since that goal or hypothesis was last shown.

```lean
-- Left out here: 1281 repetitive declarations (Config, unit, unitOf, …, nuc_eq).
section
open QM Numerics
theorem rep_eq : nuclearRepulsion nuclei = nRep := by
  rw [nuc_eq,nuclearRepulsion_nucleiOf]; rfl
noncomputable def nP (a : ℕ) : Space := !₂[nX a 0,nX a 1,nX a 2]
end

-- Module Lower
def Lower.Facts : Prop :=
  ((0 : ℝ) < (Numerics.«ww»)) ∧
  (∀ «a» : ℕ, «a» < (97 : ℕ) → (((0 : ℝ) < (Numerics.«vv» «a»)) ∧ (((0 : ℝ) < (Numerics.«tt» «a»)) ∧ (((0 : ℝ) < (Numerics.«bb» «a»)) ∧ (((0 : ℝ) < (Numerics.«nZ» «a»)) ∧ ((Numerics.«pol» «a» (16000 : ℕ)) < (0 : ℝ))))))) ∧
  (∀ «a» : ℕ, «a» … (the rest restates the numerics in Lean)
section
open QM Numerics Real Finset MeasureTheory
noncomputable def idx (r : ℝ) : ℕ := min 16000 ⌊250*r^2⌋₊
theorem rng_ok (m a) {i k j} (h : i ≤ k) (g : k ≤ j) : cel m a k  ≤  rng m a i j := by
  have s k : cum m a (k+1)=cum m a k+max 0 (cel m a (k+1)-cel m a k) := by rw [cum]; /-> ⊢ (if k + 1 = 0 then 0 else cum m a (k + 1 - 1) + max 0 (cel m a (k + 1) - cel m a (k + 1 - 1))) = … -/ simp
  have x : Monotone (cum m a) := monotone_nat_of_le_succ fun k => by simp [s]
  have y : Antitone fun k => cel m a k-cum m a k := antitone_nat_of_succ_le fun k => by linarith [s k,le_max_right 0 (cel m a (k+1)-cel m a k)]
  unfold rng; /-> ⊢ cel m a k ≤ cel m a i + cum m a j - cum m a i -/ linarith [x g,y h]
def Ins (p : ℝ) (x s : ℕ) := x ≤ 1000*p+65536 ∧ 1000*p+65536 ≤ x+s
theorem d_ok {p X : ℝ} {c x s : ℕ} (h : Ins p x s) (g : |1000*X+65536-c| ≤ 1) : (dlo c x s:ℝ)^2 ≤ (1000*(p-X))^2 ∧ (1000*(p-X))^2 ≤ (dhi c x s:ℝ)^2 := by
  obtain ⟨a,b⟩ := h
  --> a : ↑x ≤ 1000 * p + 65536;  b : 1000 * p + 65536 ≤ ↑x + ↑s
  obtain ⟨d,e⟩ := abs_le.1 g
  --> d : -1 ≤ 1000 * X + 65536 - ↑c;  e : 1000 * X + 65536 - ↑c ≤ 1
  constructor
  --> ⊢ ↑(dlo c x s) ^ 2 ≤ (1000 * (p - X)) ^ 2
  · rw [sq_le_sq,Nat.abs_cast]
    --> ⊢ ↑(dlo c x s) ≤ |1000 * (p - X)|
    have : dlo c x s=0 ∨ dlo c x s+c+1=x ∨ dlo c x s+x+s+1=c := by unfold dlo; /-> ⊢ x - (c + 1) + (c - (x + s + 1)) = 0 ∨ x - (c + 1) + (c - (x + s + 1)) + c + 1 = x ∨ x - (c + 1) + (c - (x + s + 1)) + x + s + 1 = c -/ omega
    rcases this with t|t|t <;> rify at t <;> linarith [le_abs_self (1000*(p-X)),neg_le_abs (1000*(p-X))]
  --> ⊢ (1000 * (p - X)) ^ 2 ≤ ↑(dhi c x s) ^ 2
  · have : x+s+1 ≤ dhi c x s+c ∧ c+1 ≤ dhi c x s+x := by unfold dhi; /-> ⊢ x + s + 1 ≤ max (x + s + 1 - c) (c + 1 - x) + c ∧ c + 1 ≤ max (x + s + 1 - c) (c + 1 - x) + x -/ omega
    rify at this; /-> this : ↑x + ↑s + 1 ≤ ↑(dhi c x s) + ↑c ∧ ↑c + 1 ≤ ↑(dhi c x s) + ↑x -/ apply sq_le_sq' <;> linarith [this.1,this.2]
theorem nsq (p : Space) (a) : ‖p-nP a‖^2=(p 0-nX a 0)^2+(p 1-nX a 1)^2+(p 2-nX a 2)^2 := by
  simp [EuclideanSpace.norm_sq_eq,Fin.sum_univ_three,nP]
theorem halfI {p x n} (h : Ins p x (2^(n+1))) : ∃ i<2, Ins p (x+i*2^n) (2^n) := by
  unfold Ins at *; push_cast [pow_succ] at *
  --> h : ↑x ≤ 1000 * p + 65536 ∧ 1000 * p + 65536 ≤ ↑x + 2 ^ n * 2
  --> ⊢ ∃ i < 2, ↑x + ↑i * 2 ^ n ≤ 1000 * p + 65536 ∧ 1000 * p + 65536 ≤ ↑x + ↑i * 2 ^ n + 2 ^ n
  by_cases g : 1000*p+65536 ≤ x+2^n
  --> g : 1000 * p + 65536 ≤ ↑x + 2 ^ n
  · exact ⟨0,by simp [g,h.1]⟩
  --> g : ¬1000 * p + 65536 ≤ ↑x + 2 ^ n
  · refine ⟨1,by simp,?_,?_⟩ <;> push_cast <;> linarith [h.2]
theorem allP (h : Lower.Facts) (m) (hm : m<2) (p : Space) : ∑ a ∈ range 97, cel m a (idx ‖p-nP a‖)  ≤  cap m := by
  obtain ⟨-,-,hx,ho,-⟩ := h
  --> hx : ∀ a < 97, ∀ k < 3, |1000 * nX a k + 65536 - ↑(XN a k)| ≤ 1 ∧ |nX a k| ≤ 57
  --> ho : ∀ m < 2, okb m 17 0 0 0 = 1 ∧ ∑ a ∈ range 97, cel m a 16000 ≤ cap m
  have L {x y z s} (u : Ins (p 0) x s) (v : Ins (p 1) y s) (w : Ins (p 2) z s) : ∑ a ∈ range 97, cel m a (idx ‖p-nP a‖)  ≤  ∑ a ∈ range 97, rng m a (ilo a x y z s) (ihi a x y z s) := by
    refine sum_le_sum fun a ha => ?_
    --> a : ℕ;  ha : a ∈ range 97  ⊢ cel m a (idx ‖p - nP a‖) ≤ rng m a (ilo a x y z s) (ihi a x y z s)
    have t := hx a (mem_range.1 ha)
    --> t : ∀ k < 3, |1000 * nX a k + 65536 - ↑(XN a k)| ≤ 1 ∧ |nX a k| ≤ 57
    have u := d_ok u (t 0 (by simp)).1
    --> u : ↑(dlo (XN a 0) x s) ^ 2 ≤ (1000 * (p.ofLp 0 - nX a 0)) ^ 2 ∧ (1000 * (p.ofLp 0 - nX a 0)) ^ 2 ≤ ↑(dhi (XN a 0) x s) ^ 2
    have v := d_ok v (t 1 (by simp)).1
    --> v : ↑(dlo (XN a 1) y s) ^ 2 ≤ (1000 * (p.ofLp 1 - nX a 1)) ^ 2 ∧ (1000 * (p.ofLp 1 - nX a 1)) ^ 2 ≤ ↑(dhi (XN a 1) y s) ^ 2
    have w := d_ok w (t 2 (by simp)).1
    --> w : ↑(dlo (XN a 2) z s) ^ 2 ≤ (1000 * (p.ofLp 2 - nX a 2)) ^ 2 ∧ (1000 * (p.ofLp 2 - nX a 2)) ^ 2 ≤ ↑(dhi (XN a 2) z s) ^ 2
    apply rng_ok <;> refine min_le_min le_rfl ?_ <;> rw [← Nat.floor_div_eq_div (K:=ℝ),nsq] <;> apply Nat.floor_mono <;> push_cast <;> linarith [u.1,u.2,v.1,v.2,w.1,w.2]
  by_contra C
  --> C : ¬∑ a ∈ range 97, cel m a (idx ‖p - nP a‖) ≤ cap m  ⊢ False
  have R n : ∀ x y z, Ins (p 0) x (2^n) → Ins (p 1) y (2^n) → Ins (p 2) z (2^n) → ¬okb m n x y z=1 := by
    induction n with
    --> ⊢ ∀ (x y z : ℕ), Ins (p.ofLp 0) x (2 ^ 0) → Ins (p.ofLp 1) y (2 ^ 0) → Ins (p.ofLp 2) z (2 ^ 0) → ¬okb m 0 x y z = 1
    | zero => intro x y z u v w; rw [okb,if_neg fun t => C ((L u v w).trans t)]; /-> x y z : ℕ;  u : Ins (p.ofLp 0) x (2 ^ 0);  v : Ins (p.ofLp 1) y (2 ^ 0);  w : Ins (p.ofLp 2) z (2 ^ 0)  ⊢ ¬(if 0 = 0 then 0 else if ∀ i < 2, ∀ j < 2, ∀ k < 2, okb m (0 - 1) (x + i * 2 ^ (0 - 1)) (y + j * 2 ^ (0 - 1)) (z + k * 2 ^ (0 - 1)) = 1 then 1 else 0) = 1 -/ simp
    | succ n ih =>
      --> ih : ∀ (x y z : ℕ), Ins (p.ofLp 0) x (2 ^ n) → Ins (p.ofLp 1) y (2 ^ n) → Ins (p.ofLp 2) z (2 ^ n) → ¬okb m n x y z = 1
      --> ⊢ ∀ (x y z : ℕ), Ins (p.ofLp 0) x (2 ^ (n + 1)) → Ins (p.ofLp 1) y (2 ^ (n + 1)) → Ins (p.ofLp 2) z (2 ^ (n + 1)) → ¬okb m (n + 1) x y z = 1
      intro x y z u v w; rw [okb,if_neg fun t => C ((L u v w).trans t),if_neg (by omega)]
      --> x y z : ℕ;  u : Ins (p.ofLp 0) x (2 ^ (n + 1));  v : Ins (p.ofLp 1) y (2 ^ (n + 1))
      --> w : Ins (p.ofLp 2) z (2 ^ (n + 1))
      --> ⊢ ¬(if ∀ i < 2, ∀ j < 2, ∀ k < 2, okb m (n + 1 - 1) (x + i * 2 ^ (n + 1 - 1)) (y + j * 2 ^ (n + 1 - 1)) (z + k * 2 ^ (n + 1 - 1)) = 1 then 1 else 0) = 1
      obtain ⟨i,hi,u⟩ := halfI u
      --> i : ℕ;  hi : i < 2;  u : Ins (p.ofLp 0) (x + i * 2 ^ n) (2 ^ n)
      obtain ⟨j,hj,v⟩ := halfI v
      --> j : ℕ;  hj : j < 2;  v : Ins (p.ofLp 1) (y + j * 2 ^ n) (2 ^ n)
      obtain ⟨k,hk,w⟩ := halfI w
      --> k : ℕ;  hk : k < 2;  w : Ins (p.ofLp 2) (z + k * 2 ^ n) (2 ^ n)
      split_ifs with t
      --> t : ∀ i < 2, ∀ j < 2, ∀ k < 2, okb m (n + 1 - 1) (x + i * 2 ^ (n + 1 - 1)) (y + j * 2 ^ (n + 1 - 1)) (z + k * 2 ^ (n + 1 - 1)) = 1
      --> ⊢ ¬1 = 1
      · exact (ih _ _ _ u v w (t i hi j hj k hk)).elim
      --> t : ¬∀ i < 2, ∀ j < 2, ∀ k < 2, okb m (n + 1 - 1) (x + i * 2 ^ (n + 1 - 1)) (y + j * 2 ^ (n + 1 - 1)) (z + k * 2 ^ (n + 1 - 1)) = 1
      --> ⊢ ¬False
      · simp
  have I (k : Fin 3) : Ins (p k) 0 (2^17) := by
    by_contra D
    --> D : ¬Ins (p.ofLp k) 0 (2 ^ 17)  ⊢ False
    refine C (le_trans (sum_le_sum fun a ha => le_of_eq (congrArg _ (min_eq_left (Nat.le_floor ?_)))) (ho m hm).2)
    --> a : ℕ;  ha : a ∈ range 97  ⊢ ↑16000 ≤ 250 * ‖p - nP a‖ ^ 2
    have t := abs_le.1 (hx a (mem_range.1 ha) k k.2).2
    --> t : -57 ≤ nX a ↑k ∧ nX a ↑k ≤ 57
    have u : (p k-nX a k)^2 ≤ ‖p-nP a‖^2 := by
      rw [nsq]; /-> ⊢ (p.ofLp k - nX a ↑k) ^ 2 ≤ (p.ofLp 0 - nX a 0) ^ 2 + (p.ofLp 1 - nX a 1) ^ 2 + (p.ofLp 2 - nX a 2) ^ 2 -/ simpa [Fin.sum_univ_three] using single_le_sum (f:=fun k : Fin 3 => (p k-nX a k)^2) (fun _ _ => sq_nonneg _) (mem_univ k)
    by_contra E; push_cast at E
    --> E : ¬16000 ≤ 250 * ‖p - nP a‖ ^ 2  ⊢ False
    have v := abs_le_of_sq_le_sq' (a:=p k-nX a k) (b:=8) (by linarith) (by simp)
    --> v : -8 ≤ p.ofLp k - nX a ↑k ∧ p.ofLp k - nX a ↑k ≤ 8
    apply D; /-> ⊢ Ins (p.ofLp k) 0 (2 ^ 17) -/ constructor <;> push_cast <;> linarith [t.1,t.2,v.1,v.2]
  exact R 17 0 0 0 (I 0) (I 1) (I 2) (ho m hm).1
theorem radL {r} (h : 0 ≤ r) : rad (idx r) ≤ r := by
  have : (idx r:ℝ) ≤ 250*r^2 := (Nat.le_floor_iff (by positivity)).1 (min_le_right _ _)
  exact sqrt_le_iff.2 ⟨h,by linarith⟩
theorem gmon {b r s : ℝ} (hb : 0<b) (h : 0 ≤ r) (g : r ≤ s) : exp (-2*b*s^2) ≤ exp (-2*b*r^2) := by
  simp only [neg_mul]; /-> ⊢ rexp (-(2 * b * s ^ 2)) ≤ rexp (-(2 * b * r ^ 2)) -/ gcongr
theorem cel_ok (a) {r} (hr : 0<r) (ht : 0<tt a) (hb : 0<bb a) (hz : 0<nZ a) : nZ a*((1-exp (-2*bb a*r^2))/r-softCoulomb (1/√(ww+vv a)) r)+tt a*(exp (-2*bb a*r^2)*(lev a+3*bb a-2*bb a^2*r^2))  ≤  cel 1 a (idx r) ∨ 0<pol a 16000 := by
  refine (le_or_gt (pol a 16000) 0).imp_left fun hp => ?_
  --> hp : pol a 16000 ≤ 0
  --> ⊢ nZ a * ((1 - rexp (-2 * bb a * r ^ 2)) / r - softCoulomb (1 / √(ww + vv a)) r) + tt a * (rexp (-2 * bb a * r ^ 2) * (lev a + 3 * bb a - 2 * bb a ^ 2 * r ^ 2)) ≤ cel 1 a (idx r)
  have l := radL hr.le
  --> l : rad (idx r) ≤ r
  have l0 : 0 ≤ rad (idx r) := sqrt_nonneg _
  have lp (h : idx r≠0) : 0<rad (idx r) := by unfold rad; /-> ⊢ 0 < √(↑(idx r) / 250) -/ positivity
  have P : lev a+3*bb a-2*bb a^2*r^2 ≤ pol a (idx r) := by unfold pol; /-> ⊢ lev a + 3 * bb a - 2 * bb a ^ 2 * r ^ 2 ≤ lev a + 3 * bb a - 2 * bb a ^ 2 * rad (idx r) ^ 2 -/ gcongr
  have g0 := exp_pos (-2*bb a*r^2)
  --> g0 : 0 < rexp (-2 * bb a * r ^ 2)
  rw [cel,if_neg one_ne_zero]
  --> ⊢ … ≤ if idx r < 16000 then nZ a * (min (2 * bb a * rad (idx r + 1)) (if idx r = 0 then 2 * bb a * rad (idx r + 1) else (1 - gau a (idx r + 1)) / rad (idx r)) - sof a (idx r + 1)) + tt a * max (gau a (idx r) * pol a (idx r)) (gau a (idx r + 1) * pol a (idx r)) else nZ a * (max 0 (1 - erf (1 / √(ww + vv a) * rad (idx r))) / rad (idx r))
  by_cases c : idx r<16000
  --> c : idx r < 16000
  · have u : r ≤ rad (idx r+1) := by
      have : idx r=⌊250*r^2⌋₊ := by unfold idx at c ⊢; /-> c : min 16000 ⌊250 * r ^ 2⌋₊ < 16000  ⊢ min 16000 ⌊250 * r ^ 2⌋₊ = ⌊250 * r ^ 2⌋₊ -/ omega
      apply le_sqrt_of_sq_le; rw [this]; push_cast; /-> ⊢ r ^ 2 ≤ (↑⌊250 * r ^ 2⌋₊ + 1) / 250 -/ linarith [Nat.lt_floor_add_one (250*r^2)]
    have A : (1-exp (-2*bb a*r^2))/r ≤ 2*bb a*rad (idx r+1) := by
      rw [div_le_iff₀ hr]; /-> ⊢ 1 - rexp (-2 * bb a * r ^ 2) ≤ 2 * bb a * rad (idx r + 1) * r -/ nlinarith [add_one_le_exp (-2*bb a*r^2),mul_pos hb hr]
    have g := gmon hb hr.le u
    --> g : rexp (-2 * bb a * rad (idx r + 1) ^ 2) ≤ rexp (-2 * bb a * r ^ 2)
    rw [if_pos c]
    --> ⊢ nZ a * ((1 - rexp (-2 * bb a * r ^ 2)) / r - softCoulomb (1 / √(ww + vv a)) r) + tt a * (rexp (-2 * bb a * r ^ 2) * (lev a + 3 * bb a - 2 * bb a ^ 2 * r ^ 2)) ≤ nZ a * (min (2 * bb a * rad (idx r + 1)) (if idx r = 0 then 2 * bb a * rad (idx r + 1) else (1 - gau a (idx r + 1)) / rad (idx r)) - sof a (idx r + 1)) + tt a * max (gau a (idx r) * pol a (idx r)) (gau a (idx r + 1) * pol a (idx r))
    refine add_le_add (mul_le_mul_of_nonneg_left (sub_le_sub (le_min A ?_) ?_) hz.le) (mul_le_mul_of_nonneg_left ((mul_le_mul_of_nonneg_left P g0.le).trans ?_) ht.le)
    --> ⊢ (1 - rexp (-2 * bb a * r ^ 2)) / r ≤ if idx r = 0 then 2 * bb a * rad (idx r + 1) else …
    · split_ifs with z
      --> z : idx r = 0  ⊢ (1 - rexp (-2 * bb a * r ^ 2)) / r ≤ 2 * bb a * rad (idx r + 1)
      · exact A
      --> z : ¬idx r = 0  ⊢ (1 - rexp (-2 * bb a * r ^ 2)) / r ≤ (1 - gau a (idx r + 1)) / rad (idx r)
      refine div_le_div₀ ?_ (sub_le_sub_left g _) (lp z) l
      --> ⊢ 0 ≤ 1 - gau a (idx r + 1)
      simpa [gau] using gmon hb le_rfl (hr.le.trans u)
    --> ⊢ sof a (idx r + 1) ≤ softCoulomb (1 / √(ww + vv a)) r
    · rw [softCoulomb_eq_boys,sof]
      --> ⊢ 2 * (1 / √(ww + vv a)) / √π * boys 0 ((1 / √(ww + vv a)) ^ 2 * rad (idx r + 1) ^ 2) ≤ 2 * (1 / √(ww + vv a)) / √π * boys 0 ((1 / √(ww + vv a)) ^ 2 * r ^ 2)
      exact mul_le_mul_of_nonneg_left (boys_antitone 0 (by gcongr)) (by positivity)
    --> ⊢ rexp (-2 * bb a * r ^ 2) * pol a (idx r) ≤ …
    · rcases le_total 0 (pol a (idx r)) with s|s
      --> s : 0 ≤ pol a (idx r)
      · exact le_max_of_le_left (mul_le_mul_of_nonneg_right (gmon hb l0 l) s)
      --> s : pol a (idx r) ≤ 0
      · exact le_max_of_le_right (mul_le_mul_of_nonpos_right g s)
  --> c : ¬idx r < 16000
  · have k : idx r=16000 := by unfold idx at c ⊢; /-> c : ¬min 16000 ⌊250 * r ^ 2⌋₊ < 16000  ⊢ min 16000 ⌊250 * r ^ 2⌋₊ = 16000 -/ omega
    rw [if_neg c,softCoulomb_eq_erf _ hr.ne',← sub_div]
    --> ⊢ nZ a * ((1 - rexp (-2 * bb a * r ^ 2) - erf (1 / √(ww + vv a) * r)) / r) + … ≤ …
    refine add_le_of_le_of_nonpos (mul_le_mul_of_nonneg_left (div_le_div₀ (le_max_left _ _) (le_max_of_le_right ?_) (lp (by omega)) l) hz.le) (mul_nonpos_of_nonneg_of_nonpos ht.le (mul_nonpos_of_nonneg_of_nonpos g0.le (P.trans (k ▸ hp))))
    --> ⊢ 1 - rexp (-2 * bb a * r ^ 2) - erf (1 / √(ww + vv a) * r) ≤ 1 - erf (1 / √(ww + vv a) * rad (idx r))
    have M : Monotone Numerics.erf := fun x y h => by
      --> x y : ℝ;  h : x ≤ y  ⊢ erf x ≤ erf y
      unfold Numerics.erf
      refine mul_le_mul_of_nonneg_left ?_ (by positivity)
      --> ⊢ ∫ (t : ℝ) in 0..x, rexp (-t ^ 2) ≤ ∫ (t : ℝ) in 0..y, rexp (-t ^ 2)
      rw [← sub_nonneg,intervalIntegral.integral_interval_sub_left (Continuous.intervalIntegrable (by fun_prop) _ _) (Continuous.intervalIntegrable (by fun_prop) _ _)]
      --> ⊢ 0 ≤ ∫ (x : ℝ) in x..y, rexp (-x ^ 2)
      exact intervalIntegral.integral_nonneg h fun _ _ => by positivity
    linarith [M (mul_le_mul_of_nonneg_left l (by positivity : 0 ≤ 1/√(ww+vv a)))]
noncomputable def chi (a : ℕ) := gto (bb a) (nP a) (fun _ => 0)
theorem chi2 (a x) : chi a x^2=exp (-2*bb a*‖x-nP a‖^2) := by
  simp [chi,gto,← exp_nat_mul]; /-> ⊢ 2 * (bb a * ‖x - nP a‖ ^ 2) = 2 * bb a * ‖x - nP a‖ ^ 2 -/ ring
theorem chiS (a) {n} : ContDiff ℝ n (chi a) := by
  unfold chi gto; simp only [pow_zero]
  --> ⊢ ContDiff ℝ n fun x => (∏ x, 1) * rexp (-bb a * ‖x - nP a‖ ^ 2)
  exact contDiff_const.mul (contDiff_const.mul ((contDiff_id.sub contDiff_const).norm_sq ℝ)).exp
theorem chiL (a x) : lap (chi a) x=(4*bb a^2*‖x-nP a‖^2-6*bb a)*chi a x := by
  rw [nsq,chi,lap_gto]; simp [gto,Fin.sum_univ_three,Fin.prod_univ_three,nP]; ring
noncomputable def hyd (a : ℕ) (x : Space) := hydrogenState (nZ a/tt a) (0,0,0) (x-nP a)
noncomputable def loc (a : ℕ) (x : Space) := -(nZ a/tt a)/‖x-nP a‖*chi a x^2+lev a*chi a x^2-chi a x*lap (chi a) x/2
theorem chiT {a} (h : 0<bb a) : Trial (chi a) := by unfold chi; /-> ⊢ Trial (gto (bb a) (nP a) fun x => 0) -/ fun_prop (disch := assumption)
theorem locW {a} (h : 0<bb a) : Weight (loc a) := by
  have := chiT h
  --> this : Trial (chi a)
  have : Trial (lap (chi a)) := by rw [chi,lap_gto]; /-> ⊢ Trial fun x => ∑ k, (↑0 * (↑0 - 1) * gto (bb a) (nP a) (Function.update (fun x => 0) k (0 - 2)) x - 2 * bb a * (2 * ↑0 + 1) * gto (bb a) (nP a) (fun x => 0) x + 4 * bb a ^ 2 * gto (bb a) (nP a) (Function.update (fun x => 0) k (0 + 2)) x) -/ fun_prop (disch := assumption)
  unfold loc; /-> ⊢ Weight fun x => -(nZ a / tt a) / ‖x - nP a‖ * chi a x ^ 2 + lev a * chi a x ^ 2 - chi a x * lap (chi a) x / 2 -/ fun_prop
theorem atomB (a) (hb : 0<bb a) (hz : 0<nZ a/tt a) {u : Space → ℝ} (hu : Test u) : 0 ≤ (∫ x, (chi a x^2*(∑ k, pd (unit k) u x^2)/2+loc a x*u x^2))+cst a*(∫ x, hyd a x*chi a x*u x)^2 := by
  have c := chiT hb
  --> c : Trial (chi a)
  have W := locW hb
  --> W : Weight (loc a)
  have cl : Trial (lap (chi a)) := by rw [chi,lap_gto]; fun_prop (disch := assumption)
  have f : Test fun x => chi a x*u x := hu.smooth_mul (chiS a)
  have K : ∑ k, ∫ x, pd (unit k) (fun x => chi a x*u x) x^2=(∫ x, chi a x^2*∑ k, pd (unit k) u x^2)-∫ x, chi a x*lap (chi a) x*u x^2 := by
    simp only [integral_pd_mul_sq (chiS a) hu,lap,mul_sum,sum_mul,sum_sub_distrib]
    --> ⊢ (∑ x, ∫ (x_1 : Space), chi a x_1 ^ 2 * pd (unit x) u x_1 ^ 2) - ∑ x, ∫ (x_1 : Space), chi a x_1 * pd (unit x) (pd (unit x) (chi a)) x_1 * u x_1 ^ 2 = (∫ (x : Space), ∑ i, chi a x ^ 2 * pd (unit i) u x ^ 2) - ∫ (x : Space), ∑ i, chi a x * pd (unit i) (pd (unit i) (chi a)) x * u x ^ 2
    rw [integral_finset_sum _ (fun _ _ => by fun_prop),integral_finset_sum]
    --> ⊢ ∀ i ∈ univ, Integrable (fun x => chi a x * pd (unit i) (pd (unit i) (chi a)) x * u x ^ 2) volume
    intro k _
    --> k : Fin 3;  a✝ : k ∈ univ
    --> ⊢ Integrable (fun x => chi a x * pd (unit k) (pd (unit k) (chi a)) x * u x ^ 2) volume
    have s : ContDiff ℝ (⊤:ℕ∞) (chi a) := chiS a
    have : ContDiff ℝ (⊤:ℕ∞) (pd (unit k) (pd (unit k) (chi a))) := by fun_prop
    exact Test.integrable_mul (by simp only [sq]; exact hu.mul_smooth hu.smooth) (s.continuous.mul this.continuous)
  have A : 0 ≤ form₁ (fun x => -(nZ a/tt a)/‖x-nP a‖) (fun x => chi a x*u x) (fun x => chi a x*u x)+lev a*(∫ x, (chi a x*u x)^2)+cst a*(∫ x, hyd a x*chi a x*u x)^2 := by
    unfold lev cst hyd; generalize nZ a/tt a=z at hz
    --> z : ℝ;  hz : 0 < z
    --> ⊢ 0 ≤ ((form₁ (fun x => -z / ‖x - nP a‖) (fun x => chi a x * u x) fun x => chi a x * u x) + (if a < 40 then z ^ 2 / 8 else z ^ 2 / 2) * ∫ (x : Space), (chi a x * u x) ^ 2) + (if a < 40 then 3 * z ^ 2 / 8 else 0) * (∫ (x : Space), hydrogenState z (0, 0, 0) (x - nP a) * chi a x * u x) ^ 2
    split_ifs
    --> h✝ : a < 40  ⊢ 0 ≤ (… + z ^ 2 / 8 * ∫ (x : Space), (chi a x * u x) ^ 2) + 3 * z ^ 2 / 8 * …
    · have := hydrogen_gap hz (nP a) f
      --> this : (-z ^ 2 / 8 * ∫ (x : Space), (chi a x * u x) ^ 2) - 3 * z ^ 5 / (8 * π) * (∫ (x : Space), rexp (-z * ‖x - nP a‖) * (chi a x * u x)) ^ 2 ≤ form₁ (fun x => -z / ‖x - nP a‖) (fun x => chi a x * u x) fun x => chi a x * u x
      simp only [hydrogenState_zero hz,mul_assoc,integral_const_mul]
      --> ⊢ 0 ≤ … + 3 * z ^ 2 / 8 * (√(z ^ 3 / π) * ∫ (a_1 : Space), rexp (-z * ‖a_1 - nP a‖) * (chi a a_1 * u a_1)) ^ 2
      rw [mul_pow (√_),sq_sqrt (by positivity)]
      --> ⊢ 0 ≤ … + 3 * z ^ 2 / 8 * (z ^ 3 / π * (∫ (a_1 : Space), …) ^ 2)
      linear_combination this
    --> h✝ : ¬a < 40  ⊢ 0 ≤ (… + z ^ 2 / 2 * ∫ (x : Space), (chi a x * u x) ^ 2) + 0 * …
    · have := coulomb_le f (nP a) z
      --> this : 2 * z * ∫ (x : Space), 1 / ‖x - nP a‖ * (chi a x * u x) ^ 2 ≤ (∫ (x : Space), gradSq (fun x => chi a x * u x) x) + z ^ 2 * ∫ (x : Space), (chi a x * u x) ^ 2
      rw [form₁_eq (by fun_prop) (by fun_prop) (by fun_prop)]
      --> ⊢ 0 ≤ ((∑ k, (∫ (x : Space), pd (unit k) (fun x => chi a x * u x) x * pd (unit k) (fun x => chi a x * u x) x) / 2 + ∫ (x : Space), -z / ‖x - nP a‖ * (chi a x * u x * (chi a x * u x))) + …) + …
      simp only [← sq,← sum_div,div_eq_mul_one_div (-z),mul_assoc (-z),integral_const_mul]
      --> ⊢ 0 ≤ (((∑ i, ∫ (x : Space), pd (unit i) (fun x => chi a x * u x) x ^ 2) / 2 + -z * ∫ (a_1 : Space), 1 / ‖a_1 - nP a‖ * (chi a a_1 * u a_1) ^ 2) + …) + …
      unfold gradSq at this
      --> this : … ≤ (∫ (x : Space), ∑ k, pd (unit k) (fun x => chi a x * u x) x ^ 2) + …
      rw [integral_finset_sum _ (fun _ _ => by fun_prop)] at this
      --> this : … ≤ (∑ i, ∫ (a_1 : Space), pd (unit i) (fun x => chi a x * u x) a_1 ^ 2) + …
      push_cast; linarith
  rw [form₁_eq (by fun_prop) (by fun_prop) (by fun_prop)] at A
  --> A : 0 ≤ ((∑ k, (∫ (x : Space), pd (unit k) (fun x => chi a x * u x) x * pd (unit k) (fun x => chi a x * u x) x) / 2 + ∫ (x : Space), -(nZ a / tt a) / ‖x - nP a‖ * (chi a x * u x * (chi a x * u x))) + …) + …
  simp only [← sq,← sum_div,K] at A
  --> A : 0 ≤ ((((∫ (x : Space), chi a x ^ 2 * ∑ k, pd (unit k) u x ^ 2) - ∫ (x : Space), chi a x * lap (chi a) x * u x ^ 2) / 2 + ∫ (x : Space), -(nZ a / tt a) / ‖x - nP a‖ * (chi a x * u x) ^ 2) + …) + …
  have e x : loc a x*u x^2= -(nZ a/tt a)/‖x-nP a‖*(chi a x*u x)^2+lev a*(chi a x*u x)^2-chi a x*lap (chi a) x*u x^2/2 := by unfold loc; /-> ⊢ (-(nZ a / tt a) / ‖x - nP a‖ * chi a x ^ 2 + lev a * chi a x ^ 2 - chi a x * lap (chi a) x / 2) * u x ^ 2 = … -/ ring
  rw [integral_add (by fun_prop) (by fun_prop)]; simp only [e]
  --> ⊢ 0 ≤ ((∫ (a_1 : Space), (chi a a_1 ^ 2 * ∑ k, pd (unit k) u a_1 ^ 2) / 2) + ∫ (a_1 : Space), -(nZ a / tt a) / ‖a_1 - nP a‖ * (chi a a_1 * u a_1) ^ 2 + lev a * (chi a a_1 * u a_1) ^ 2 - chi a a_1 * lap (chi a) a_1 * u a_1 ^ 2 / 2) + …
  rw [integral_sub (by fun_prop) (by fun_prop),integral_add (by fun_prop) (by fun_prop),integral_div,integral_div,integral_const_mul]
  --> ⊢ 0 ≤ (∫ (a_1 : Space), chi a a_1 ^ 2 * ∑ k, pd (unit k) u a_1 ^ 2) / 2 + (((∫ (a_1 : Space), …) + lev a * ∫ (a_1 : Space), (chi a a_1 * u a_1) ^ 2) - (∫ (a_1 : Space), …) / 2) + …
  linarith
noncomputable def vT (x : Space) := ∑ a ∈ range 97, tt a*loc a x
theorem potB (h : Lower.Facts) : ∀ᵐ x : Config 312, ∑ i, vT (x i)+(nRep-selfE-312*(mu+1/√(2*π*ww)))  ≤  coulomb nuclei x+nuclearRepulsion nuclei := by
  have hp a (ha : a ∈ range 97) := h.2.1 a (mem_range.1 ha)
  --> hp : ∀ a ∈ range 97, 0 < vv a ∧ 0 < tt a ∧ 0 < bb a ∧ 0 < nZ a ∧ pol a 16000 < 0
  have A : ∀ᵐ y : Space, vT y+(nuclei.map fun n => n.1/‖y-n.2‖).sum-∑ a ∈ range 97, nZ a*softCoulomb (1/√(ww+vv a)) ‖y-nP a‖ ≤ mu := by
    filter_upwards [ae_all_iff.2 fun a => volume.ae_ne (nP a)] with y hy
    --> y : Space;  hy : ∀ (i : ℕ), y ≠ nP i
    rw [nuc_eq,sum_nucleiOf,vT,← sum_add_distrib,← sum_sub_distrib]
    --> ⊢ ∑ x ∈ range 97, (tt x * loc x y + (nZ x, !₂[nX x 0, nX x 1, nX x 2]).1 / ‖y - (nZ x, !₂[nX x 0, nX x 1, nX x 2]).2‖ - nZ x * softCoulomb (1 / √(ww + vv x)) ‖y - nP x‖) ≤ mu
    refine le_trans (sum_le_sum fun a ha => ?_) (allP h 1 (by simp) y)
    --> a : ℕ;  ha : a ∈ range 97
    --> ⊢ tt a * loc a y + (nZ a, !₂[nX a 0, nX a 1, nX a 2]).1 / ‖y - (nZ a, !₂[nX a 0, nX a 1, nX a 2]).2‖ - nZ a * softCoulomb (1 / √(ww + vv a)) ‖y - nP a‖ ≤ cel 1 a (idx ‖y - nP a‖)
    obtain ⟨_,t,b,z,p⟩ := hp a ha
    --> left✝ : 0 < vv a;  t : 0 < tt a;  b : 0 < bb a;  z : 0 < nZ a;  p : pol a 16000 < 0
    refine le_trans (le_of_eq ?_) ((cel_ok a (norm_sub_pos_iff.2 (hy a)) t b z).resolve_right p.not_gt)
    --> ⊢ … = nZ a * ((1 - rexp (-2 * bb a * ‖y - nP a‖ ^ 2)) / ‖y - nP a‖ - softCoulomb (1 / √(ww + vv a)) ‖y - nP a‖) + tt a * (rexp (-2 * bb a * ‖y - nP a‖ ^ 2) * (lev a + 3 * bb a - 2 * bb a ^ 2 * ‖y - nP a‖ ^ 2))
    change _+nZ a/‖y-nP a‖-_=_
    --> ⊢ tt a * loc a y + nZ a / ‖y - nP a‖ - … = …
    rw [← chi2,loc,chiL]; field_simp; /-> ⊢ chi a y ^ 2 * ((-(nZ a / ‖y - nP a‖) + tt a * lev a) * 2 - tt a * bb a * (‖y - nP a‖ ^ 2 * 4 * bb a - 6)) + nZ a * 2 / ‖y - nP a‖ - nZ a * 2 * … = 2 * (nZ a * ((1 - chi a y ^ 2) / ‖y - nP a‖ - …) + tt a * chi a y ^ 2 * (lev a + bb a * 3 - ‖y - nP a‖ ^ 2 * bb a ^ 2 * 2)) -/ ring
  filter_upwards [ae_all_iff.2 (ae_particle (N:=312) A),ae_distinct] with x a d
  --> x : Config 312
  --> a : ∀ (i : Fin 312), vT (x i) + (List.map (fun n => n.1 / ‖x i - n.2‖) nuclei).sum - ∑ a ∈ range 97, nZ a * softCoulomb (1 / √(ww + vv a)) ‖x i - nP a‖ ≤ mu
  --> d : ∀ (i j : Fin 312), i ≠ j → x i ≠ x j
  have O := (onsager_clouds x (w:=fun _ => ww) (fun _ => h.1) (range 97) nZ nP (fun a ha => (hp a ha).1)).trans (sum_le_sum fun i _ => sum_le_sum fun j hj => softCoulomb_le _ (norm_sub_pos_iff.2 (d i j (mem_Iio.1 hj).ne')))
  --> O : ∑ i, (∑ a ∈ range 97, nZ a * softCoulomb (1 / √(ww + vv a)) ‖x i - nP a‖ - 1 / √(2 * π * ww)) - (∑ a ∈ range 97, ∑ b ∈ range 97, nZ a * softCoulomb (1 / √(vv a + vv b)) ‖nP a - nP b‖ * nZ b) / 2 ≤ ∑ i, ∑ i_1 < i, 1 / ‖x i - x i_1‖
  have S : (∑ a ∈ range 97, ∑ b ∈ range 97, nZ a*softCoulomb (1/√(vv a+vv b)) ‖nP a-nP b‖*nZ b)/2=selfE := by
    have n a b : ‖nP a-nP b‖^2=ndi a b := by rw [nsq]; /-> ⊢ ((nP a).ofLp 0 - nX b 0) ^ 2 + ((nP a).ofLp 1 - nX b 1) ^ 2 + ((nP a).ofLp 2 - nX b 2) ^ 2 = ndi a b -/ simp [ndi,nP,sum_range_succ]
    simp only [softCoulomb_eq_boys,n,selfE]
  have B := sum_le_sum (s:=univ) fun i _ => a i
  --> B : ∑ i, (vT (x i) + (List.map (fun n => n.1 / ‖x i - n.2‖) nuclei).sum - ∑ a ∈ range 97, nZ a * softCoulomb (1 / √(ww + vv a)) ‖x i - nP a‖) ≤ ∑ i, mu
  rw [S] at O; rw [rep_eq,coulomb]
  --> O : … - selfE ≤ ∑ i, ∑ i_1 < i, 1 / ‖x i - x i_1‖
  --> ⊢ … ≤ ∑ i, (∑ j < i, 1 / ‖x i - x j‖ - (List.map (fun n => n.1 / ‖x i - n.2‖) nuclei).sum) + nRep
  simp only [sum_sub_distrib,sum_add_distrib,sum_const,card_univ,Fintype.card_fin,nsmul_eq_mul,Nat.cast_ofNat] at O B ⊢
  --> O : ∑ x_1, ∑ a ∈ range 97, nZ a * softCoulomb (1 / √(ww + vv a)) ‖x x_1 - nP a‖ - 312 * (1 / √(2 * π * ww)) - selfE ≤ ∑ i, ∑ i_1 < i, 1 / ‖x i - x i_1‖
  --> B : ∑ x_1, vT (x x_1) + ∑ x_1, (List.map (fun n => n.1 / ‖x x_1 - n.2‖) nuclei).sum - ∑ x_1, ∑ a ∈ range 97, nZ a * softCoulomb (1 / √(ww + vv a)) ‖x x_1 - nP a‖ ≤ 312 * mu
  --> ⊢ … ≤ ∑ x_1, ∑ j < x_1, 1 / ‖x x_1 - x j‖ - ∑ x_1, (List.map (fun n => n.1 / ‖x x_1 - n.2‖) nuclei).sum + nRep
  linarith
attribute [local irreducible] vT nuclei nuclearRepulsion coulomb nRep selfE in
set_option maxHeartbeats 400000 in
theorem loB (h : Lower.Facts) : Claim (-2708.61) := by
  have hp a (ha : a ∈ range 97) := (h.2.1 a (mem_range.1 ha)).2
  --> hp : ∀ a ∈ range 97, 0 < tt a ∧ 0 < bb a ∧ 0 < nZ a ∧ pol a 16000 < 0
  have hz a ha := div_pos (hp a ha).2.2.1 (hp a ha).1
  --> hz : ∀ a ∈ range 97, 0 < nZ a / tt a
  have W : Weight vT := by
    unfold vT
    --> ⊢ Weight fun x => ∑ a ∈ range 97, tt a * loc a x
    exact Weight.sum _ fun a ha => by have := locW (hp a ha).2.1; /-> a : ℕ;  ha : a ∈ range 97;  this : Weight (loc a)  ⊢ Weight fun x => tt a * loc a x -/ fun_prop
  have sh : (0,0,0) ∈ hydrogenShells 1 := by simp [hydrogenShells]
  have T a (ha : a ∈ range 97) : Trial (hyd a) := by
    have := hz a ha
    --> this : 0 < nZ a / tt a
    unfold hyd; simp only [hydrogenState_zero this]; /-> ⊢ Trial fun x => √((nZ a / tt a) ^ 3 / π) * rexp (-(nZ a / tt a) * ‖x - nP a‖) -/ fun_prop (disch := assumption)
  have w a (ha : a ∈ range 97) : 0 ≤ tt a*cst a := mul_nonneg (hp a ha).1.le (by unfold cst; /-> a : ℕ;  ha : a ∈ range 97  ⊢ 0 ≤ if a < 40 then 3 * (nZ a / tt a) ^ 2 / 8 else 0 -/ split_ifs <;> positivity)
  refine (regular_molecule 312 156 nuclei).le_groundEnergy_iff_states.2 fun ψ ⟨s,c,p,n⟩ => ?_
  --> ψ : (Fin 312 → Space) → ℝ;  x✝ : (molecule 312 156 nuclei).IsState ψ;  s : ContDiff ℝ (↑⊤) ψ
  --> c : HasCompactSupport ψ;  p : (molecule 312 156 nuclei).Allowed ψ
  --> n : ∫ (x : Fin 312 → Space), ψ x ^ 2 = 1  ⊢ -2708.61 ≤ (molecule 312 156 nuclei).energy ψ
  have t : Test ψ := ⟨s,c⟩
  have O (u) (hu : Test u) : 0*∫ y, u y^2 ≤ form₁ vT u u+∑ a ∈ range 97, tt a*cst a*(∫ y, hyd a y*chi a y*u y)^2 := by
    have A := sum_nonneg fun a ha => mul_nonneg (hp a ha).1.le (atomB a (hp a ha).2.1 (hz a ha) hu)
    --> A : 0 ≤ ∑ i ∈ range 97, tt i * ((∫ (x : Space), (chi i x ^ 2 * ∑ k, pd (unit k) u x ^ 2) / 2 + loc i x * u x ^ 2) + cst i * (∫ (x : Space), hyd i x * chi i x * u x) ^ 2)
    simp only [mul_add,sum_add_distrib,← mul_assoc] at A
    --> A : 0 ≤ (∑ x ∈ range 97, tt x * ∫ (x_1 : Space), (chi x x_1 ^ 2 * ∑ k, pd (unit k) u x_1 ^ 2) / 2 + loc x x_1 * u x_1 ^ 2) + ∑ x ∈ range 97, tt x * cst x * (∫ (x_1 : Space), hyd x x_1 * chi x x_1 * u x_1) ^ 2
    rw [zero_mul]; refine A.trans (add_le_add ?_ le_rfl)
    --> ⊢ ∑ x ∈ range 97, tt x * ∫ (x_1 : Space), (chi x x_1 ^ 2 * ∑ k, pd (unit k) u x_1 ^ 2) / 2 + loc x x_1 * u x_1 ^ 2 ≤ form₁ vT u u
    have I a (ha : a ∈ range 97) : Integrable fun x => tt a*(chi a x^2*(∑ k, pd (unit k) u x^2)/2+loc a x*u x^2) := by
      have := locW (hp a ha).2.1; have := chiT (hp a ha).2.1; /-> this✝ : Weight (loc a);  this : Trial (chi a) -/ fun_prop
    simp only [← integral_const_mul]; rw [← integral_finset_sum _ I]
    --> ⊢ ∫ (a : Space), ∑ i ∈ range 97, tt i * ((chi i a ^ 2 * ∑ k, pd (unit k) u a ^ 2) / 2 + loc i a * u a ^ 2) ≤ form₁ vT u u
    refine integral_mono (integrable_finset_sum _ I) (by fun_prop) fun x => ?_
    --> x : Space
    --> ⊢ ∑ i ∈ range 97, tt i * ((chi i x ^ 2 * ∑ k, pd (unit k) u x ^ 2) / 2 + loc i x * u x ^ 2) ≤ ∑ k, pd (unit k) u x * pd (unit k) u x / 2 + vT x * (u x * u x)
    have B : ∑ a ∈ range 97, tt a*chi a x^2 ≤ cap 0 := le_trans (sum_le_sum fun a ha => by
      --> a : ℕ;  ha : a ∈ range 97  ⊢ tt a * chi a x ^ 2 ≤ cel 0 a (idx ‖x - nP a‖)
      rw [chi2,cel,if_pos rfl]; exact mul_le_mul_of_nonneg_left (gmon (hp a ha).2.1 (sqrt_nonneg _) (radL (norm_nonneg _))) (hp a ha).1.le) (allP h 0 (by simp) x)
    rw [show cap 0=1 by simp [cap]] at B
    --> B : ∑ a ∈ range 97, tt a * chi a x ^ 2 ≤ 1
    simp only [← sq,← sum_div]
    --> ⊢ … ≤ (∑ k, pd (unit k) u x ^ 2) / 2 + vT x * u x ^ 2
    simp only [mul_add,sum_add_distrib,mul_div_assoc,← mul_assoc,← sum_mul,vT]
    --> ⊢ (∑ i ∈ range 97, tt i * chi i x ^ 2) * ((∑ k, pd (unit k) u x ^ 2) / 2) + (∑ i ∈ range 97, tt i * loc i x) * u x ^ 2 ≤ (∑ k, pd (unit k) u x ^ 2) / 2 + (∑ a ∈ range 97, tt a * loc a x) * u x ^ 2
    exact add_le_add (mul_le_of_le_one_left (by positivity) B) le_rfl
  have F s := filling_squares (f:=fun a y => hyd a y*chi a y) s (by norm_num : 156 ≤ 312) p t W (fun a ha => by have := T a ha; have := chiT (hp a ha).2.1; fun_prop) w O
  --> F : ∀ (s : ℕ), (↑(spinCount 312 156 s) * 0 - ∑ a ∈ range 97, tt a * cst a * ∫ (y : Space), (hyd a y * chi a y) ^ 2) * ∫ (x : Config 312), ψ x ^ 2 ≤ ∑ i with spin 156 i = s, ((∫ (x : Config 312), gradSqOf i ψ x) / 2 + ∫ (x : Config 312), vT (x i) * ψ x ^ 2)
  have G := add_spins (F 0) (F 1)
  --> G : ((↑(spinCount 312 156 0) * 0 - ∑ a ∈ range 97, tt a * cst a * ∫ (y : Space), (hyd a y * chi a y) ^ 2) * ∫ (x : Config 312), ψ x ^ 2) + (↑(spinCount 312 156 1) * 0 - ∑ a ∈ range 97, tt a * cst a * ∫ (y : Space), (hyd a y * chi a y) ^ 2) * ∫ (x : Config 312), ψ x ^ 2 ≤ ∑ i, ((∫ (x : Config 312), gradSqOf i ψ x) / 2 + ∫ (x : Config 312), vT (x i) * ψ x ^ 2)
  simp only [n,mul_zero,mul_one,sum_add_distrib] at G
  --> G : (0 - …) + (0 - …) ≤ ∑ x, (∫ (x_1 : Config 312), gradSqOf x ψ x_1) / 2 + ∑ x, ∫ (x_1 : Config 312), vT (x_1 x) * ψ x_1 ^ 2
  have N : ∑ a ∈ range 97, tt a*cst a*∫ y, (hyd a y*chi a y)^2 ≤ ∑ a ∈ range 97, tt a*cst a := by
    refine sum_le_sum fun a ha => mul_le_of_le_one_right (w a ha) ?_
    --> a : ℕ;  ha : a ∈ range 97  ⊢ ∫ (y : Space), (hyd a y * chi a y) ^ 2 ≤ 1
    have e : ∫ y, hyd a y^2=1 := by
      unfold hyd; rw [integral_sub_right_eq_self (fun y => hydrogenState _ _ y^2)]
      --> ⊢ ∫ (x : Space), hydrogenState (nZ a / tt a) (0, 0, 0) x ^ 2 ∂volume = 1
      simpa [sq] using hydrogenState_orthonormal (hz a ha) sh sh
    rw [← e]; refine integral_mono_of_nonneg (.of_forall fun _ => sq_nonneg _) (integrable_of_integral_eq_one e) (.of_forall fun y => ?_)
    --> y : Space  ⊢ (fun y => (hyd a y * chi a y) ^ 2) y ≤ (fun y => hyd a y ^ 2) y
    simp only [mul_pow,chi2]
    --> ⊢ hyd a y ^ 2 * rexp (-2 * bb a * ‖y - nP a‖ ^ 2) ≤ hyd a y ^ 2
    exact mul_le_of_le_one_right (sq_nonneg _) (by simpa using gmon (hp a ha).2.1 le_rfl (norm_nonneg (y-nP a)))
  have I i : Integrable fun x : Config 312 => vT (x i)*ψ x^2 := by fun_prop
  have J : Integrable fun x => (coulomb nuclei x+nuclearRepulsion nuclei)*ψ x^2 := by
    have V : Weight (fun x : Config 312 => coulomb nuclei x+nuclearRepulsion nuclei) := (regular_molecule 312 156 nuclei).weight
    exact (show ∀ V : Config 312 → ℝ, Weight V → Integrable (fun x => V x*ψ x^2) from fun V hV => by fun_prop) _ V
  have P := integral_mono_ae (by fun_prop) J ((potB h).mono fun x hx => mul_le_mul_of_nonneg_right hx (sq_nonneg (ψ x)))
  --> P : ∫ (x : Fin 312 → Space), (∑ i, vT (x i) + (nRep - selfE - 312 * (mu + 1 / √(2 * π * ww)))) * ψ x ^ 2 ≤ ∫ (x : Fin 312 → Space), (coulomb nuclei x + nuclearRepulsion nuclei) * ψ x ^ 2
  conv at P => lhs; simp only [add_mul,sum_mul]
  --> P : ∫ (x : Fin 312 → Space), ∑ i, vT (x i) * ψ x ^ 2 + … * ψ x ^ 2 ≤ …
  rw [integral_add (by fun_prop) (by fun_prop),integral_finset_sum _ fun i _ => I i,integral_const_mul,n] at P
  --> P : (∑ i, ∫ (a : Config 312), vT (a i) * ψ a ^ 2) + … * 1 ≤ …
  have E := h.2.2.2.2.1
  --> E : -2708.61 ≤ nRep - selfE - 312 * (mu + 1 / √(2 * π * ww)) - 2 * ∑ a ∈ range 97, tt a * cst a
  simp only [Particles.energy,molecule,kinetic_eq,mul_one,Pi.one_apply]
  --> ⊢ -2708.61 ≤ ∫ (x : Fin 312 → Space), ∑ x_1, gradSqOf x_1 ψ x / 2 + (coulomb nuclei x + nuclearRepulsion nuclei) * ψ x ^ 2
  rw [integral_add (by fun_prop) J,integral_finset_sum _ fun _ _ => by fun_prop]
  --> ⊢ -2708.61 ≤ (∑ i, ∫ (a : Fin 312 → Space), gradSqOf i ψ a / 2) + ∫ (a : Fin 312 → Space), (coulomb nuclei a + nuclearRepulsion nuclei) * ψ a ^ 2
  simp only [integral_div]
  --> ⊢ -2708.61 ≤ ∑ x, (∫ (a : Fin 312 → Space), gradSqOf x ψ a) / 2 + …
  linarith
end

-- Module Upper
def Upper.Facts : Prop :=
  (∀ «p» : ℕ, «p» < (543 : ℕ) → (((1 : ℝ) / (16 : ℝ)) ≤ (Numerics.«ex» «p»))) ∧
  (∀ «i» : ℕ, «i» < (156 : ℕ) → ((0 : ℝ) < (Numerics.«pW» «i» «i»))) ∧
  (∀ «p» : ℕ, «p» < (543 : ℕ) → (∀ «q» : ℕ, «q» < (543 : ℕ) → ((|(Numerics.«pP» «p» «q»)|) ≤ ((Numerics.«pD» «p») * (Numerics.«pD» «q»))))) ∧
  ((((Numerics.«nRep» + (∑ «p» ∈ Finset.range (543 : ℕ), (∑ «q» ∈ Finset.range (543 : ℕ), (((Numerics.«pP» «p» «q») + (Numerics.«pP» «p» «q»)) * (Numerics.«pH» «p» «q»))))) + (((Real.pi ^ (2 : ℕ)) * (Real.sqrt Real.pi)) * (∑ «p» ∈ Finset.range (543 : ℕ), (∑ «r» ∈ Finset.range («p» + (1 : ℕ)), ((Numerics.«wt» «p» «r») * (Numerics.«pR» «p» «r»))))))) < (-(1799.69 : ℝ))) ∧
  True
section
open QM Numerics Real Finset MeasureTheory
noncomputable def bas (p : ℕ) := gto (ex p) !₂[ce p 0,ce p 1,ce p 2] (fun _ => 0)
theorem triS (f : ℕ → ℕ → ℝ) (h : ∀ p q, f p q=f q p) (n) : ∑ p ∈ range n, ∑ q ∈ range n, f p q = ∑ p ∈ range n, ∑ q ∈ range (p+1), wt p q*f p q := by
  induction n with
  --> ⊢ ∑ p ∈ range 0, ∑ q ∈ range 0, f p q = ∑ p ∈ range 0, ∑ q ∈ range (p + 1), wt p q * f p q
  | zero => simp
  | succ n ih =>
    --> ih : ∑ p ∈ range n, ∑ q ∈ range n, f p q = ∑ p ∈ range n, ∑ q ∈ range (p + 1), wt p q * f p q
    --> ⊢ ∑ p ∈ range (n + 1), ∑ q ∈ range (n + 1), f p q = ∑ p ∈ range (n + 1), ∑ q ∈ range (p + 1), wt p q * f p q
    rw [sum_range_succ (fun p => ∑ q ∈ range (p+1), _),← ih]
    --> ⊢ … = ∑ p ∈ range n, ∑ q ∈ range n, f p q + ∑ q ∈ range (n + 1), wt n q * f n q
    have : ∑ q ∈ range n, wt n q*f n q = ∑ q ∈ range n, 2*f n q := sum_congr rfl fun q hq => by simp [wt,(mem_range.1 hq).ne']
    simp only [sum_range_succ,sum_add_distrib,this,← mul_sum]
    --> ⊢ ∑ x ∈ range n, ∑ q ∈ range n, f x q + ∑ q ∈ range n, f n q + (∑ x ∈ range n, f x n + f n n) = ∑ x ∈ range n, ∑ q ∈ range n, f x q + (2 * ∑ q ∈ range n, f n q + wt n n * f n n)
    simp [wt,h n]; /-> ⊢ ∑ x ∈ range n, ∑ q ∈ range n, f x q + ∑ x ∈ range n, f x n + (∑ x ∈ range n, f x n + f n n) = ∑ x ∈ range n, ∑ q ∈ range n, f x q + (2 * ∑ x ∈ range n, f x n + f n n) -/ ring
theorem sA (p q) : pA p q=pA q p := add_comm _ _
theorem sC (p q k) : pC p q k=pC q p k := by simp only [pC,sA p q,add_comm]
theorem sP (p q) : pP p q=pP q p := by simp only [pP,mul_comm]
theorem sK (p q) : pK p q=pK q p := by
  unfold pK; rw [sA]; congr 1; refine prod_congr rfl fun k _ => ?_
  --> k : ℕ;  x✝ : k ∈ range 3
  --> ⊢ qm_product (ex p) (ce p k) 0 (ex q) (ce q k) 0 0 = qm_product (ex q) (ce q k) 0 (ex p) (ce p k) 0 0
  simp [qm_product,qm_expansion]; /-> ⊢ ex p * ex q / (ex p + ex q) * (ce p k - ce q k) ^ 2 = ex q * ex p / (ex q + ex p) * (ce q k - ce p k) ^ 2 -/ ring
theorem sF (p q r s) : pF p q r s=pF r s p q := by
  unfold pF; /-> ⊢ boys 0 (pA p q * pA r s / (pA p q + pA r s) * ((pC p q 0 - pC r s 0) ^ 2 + (pC p q 1 - pC r s 1) ^ 2 + (pC p q 2 - pC r s 2) ^ 2)) / √(pA p q + pA r s) = boys 0 (pA r s * pA p q / (pA r s + pA p q) * ((pC r s 0 - pC p q 0) ^ 2 + (pC r s 1 - pC p q 1) ^ 2 + (pC r s 2 - pC p q 2) ^ 2)) / √(pA r s + pA p q) -/ congr 2 <;> ring
theorem sF2 (p q r s) : pF p q r s=pF p q s r := by simp only [pF,sA r s,sC r s]
theorem sT (p q r s) : pT p q r s=pT r s p q := by
  unfold pT; rw [sF,sP p s,sP q r,sP p r,sP q s]; /-> ⊢ (4 * pP p q * pP r s - pP s p * pP r q - pP r p * pP s q) * (pK p q * pK r s * pF r s p q) = (4 * pP r s * pP p q - pP r q * pP s p - pP r p * pP s q) * (pK r s * pK p q * pF r s p q) -/ ring
theorem sT2 (p q r s) : pT p q r s=pT p q s r := by
  unfold pT; rw [sF2,sP r s,sK r s]; /-> ⊢ (4 * pP p q * pP s r - pP p s * pP q r - pP p r * pP q s) * (pK p q * pK s r * pF p q s r) = (4 * pP p q * pP s r - pP p r * pP q s - pP p s * pP q r) * (pK p q * pK s r * pF p q s r) -/ ring
theorem eight (n) : ∑ p ∈ range n, ∑ q ∈ range n, ∑ r ∈ range n, ∑ s ∈ range n, pT p q r s = ∑ p ∈ range n, ∑ r ∈ range (p+1), wt p r*∑ q ∈ range (p+1), wt p q*∑ s ∈ range (r+1), wt r s*pT p q r s := by
  rw [triS,← triS (fun p r => ∑ q ∈ range (p+1), wt p q*∑ s ∈ range (r+1), wt r s*pT p q r s)]
  --> ⊢ ∑ p ∈ range n, ∑ q ∈ range (p + 1), wt p q * … = ∑ p ∈ range n, ∑ q ∈ range n, ∑ q_1 ∈ range (p + 1), wt p q_1 * ∑ s ∈ range (q + 1), wt q s * pT p q_1 q s
  · refine sum_congr rfl fun p _ => ?_
    --> p : ℕ;  x✝ : p ∈ range n
    --> ⊢ ∑ q ∈ range (p + 1), wt p q * ∑ r ∈ range n, ∑ s ∈ range n, pT p q r s = ∑ q ∈ range n, ∑ q_1 ∈ range (p + 1), wt p q_1 * ∑ s ∈ range (q + 1), wt q s * pT p q_1 q s
    rw [sum_comm]; refine sum_congr rfl fun q _ => ?_
    --> q : ℕ;  x✝ : q ∈ range (p + 1)
    --> ⊢ … = ∑ x ∈ range n, wt p q * ∑ s ∈ range (x + 1), wt x s * pT p q x s
    rw [triS _ (sT2 p q),mul_sum]
  --> ⊢ ∀ (p q : ℕ), ∑ q_1 ∈ range (p + 1), wt p q_1 * ∑ s ∈ range (q + 1), wt q s * pT p q_1 q s = ∑ q_1 ∈ range (q + 1), wt q q_1 * ∑ s ∈ range (p + 1), wt p s * pT q q_1 p s
  · intro p r; simp only [mul_sum]; rw [sum_comm]
    --> p r : ℕ
    --> ⊢ ∑ y ∈ range (r + 1), ∑ x ∈ range (p + 1), wt p x * (wt r y * pT p x r y) = ∑ x ∈ range (r + 1), ∑ i ∈ range (p + 1), wt r x * (wt p i * pT r x p i)
    refine sum_congr rfl fun q _ => sum_congr rfl fun s _ => ?_
    --> q : ℕ;  x✝¹ : q ∈ range (r + 1);  s : ℕ;  x✝ : s ∈ range (p + 1)
    --> ⊢ wt p s * (wt r q * pT p s r q) = wt r q * (wt p s * pT r q p s)
    rw [sT]; /-> ⊢ wt p s * (wt r q * pT r q p s) = wt r q * (wt p s * pT r q p s) -/ ring
  --> ⊢ ∀ (p q : ℕ), ∑ r ∈ range n, ∑ s ∈ range n, pT p q r s = ∑ r ∈ range n, ∑ s ∈ range n, pT q p r s
  · refine fun p q => sum_congr rfl fun r _ => sum_congr rfl fun s _ => ?_
    --> p q r : ℕ;  x✝¹ : r ∈ range n;  s : ℕ;  x✝ : s ∈ range n  ⊢ pT p q r s = pT q p r s
    rw [sT,sT2,sT]
theorem exch (n p q) (c : ℝ) : ∑ r ∈ range n, ∑ s ∈ range n, ((pP p q+pP p q)*(pP r s+pP r s)-pP p s*pP q r-pP p s*pP q r)*(c*(pK p q*pK r s*pF p q r s)) = c*∑ r ∈ range n, ∑ s ∈ range n, pT p q r s := by
  have k (f g : ℕ → ℕ → ℝ) (h : ∀ r s, f r s+f s r=g r s+g r s) : ∑ r ∈ range n, ∑ s ∈ range n, f r s=∑ r ∈ range n, ∑ s ∈ range n, g r s := by
    have := sum_congr (s₁:=range n) rfl fun r _ => sum_congr (s₁:=range n) rfl fun s _ => h r s
    --> this : ∑ r ∈ range n, ∑ s ∈ range n, (f r s + f s r) = ∑ r ∈ range n, ∑ s ∈ range n, (g r s + g r s)
    simp only [sum_add_distrib] at this
    --> this : ∑ x ∈ range n, ∑ x_1 ∈ range n, f x x_1 + ∑ x ∈ range n, ∑ x_1 ∈ range n, f x_1 x = ∑ x ∈ range n, ∑ x_1 ∈ range n, g x x_1 + ∑ x ∈ range n, ∑ x_1 ∈ range n, g x x_1
    linarith [sum_comm (s:=range n) (t:=range n) (f:=f)]
  simp only [mul_sum]; apply k; intro r s
  --> r s : ℕ
  --> ⊢ … + ((pP p q + pP p q) * (pP s r + pP s r) - pP p r * pP q s - pP p r * pP q s) * (c * (pK p q * pK s r * pF p q s r)) = c * pT p q r s + c * pT p q r s
  rw [pT,sP s r,sK s r,sF2 p q s r]; /-> ⊢ … + ((pP p q + pP p q) * (pP r s + pP r s) - pP p r * pP q s - pP p r * pP q s) * (c * (pK p q * pK r s * pF p q r s)) = c * ((4 * pP p q * pP r s - pP p s * pP q r - pP p r * pP q s) * (pK p q * pK r s * pF p q r s)) + c * ((4 * pP p q * pP r s - pP p s * pP q r - pP p r * pP q s) * (pK p q * pK r s * pF p q r s)) -/ ring
theorem upB (h : Upper.Facts) : ¬Claim (-1799.69) := by
  obtain ⟨he,hw,hd,hE,-⟩ := h
  --> he : ∀ p < 543, 1 / 16 ≤ ex p;  hw : ∀ i < 156, 0 < pW i i
  --> hd : ∀ p < 543, ∀ q < 543, |pP p q| ≤ pD p * pD q
  --> hE : nRep + ∑ p ∈ range 543, ∑ q ∈ range 543, (pP p q + pP p q) * pH p q + π ^ 2 * √π * ∑ p ∈ range 543, ∑ r ∈ range (p + 1), wt p r * pR p r < -1799.69
  have e p (hp : p<543) : 0<ex p := by linarith [he p hp]
  have e2 p hp q hq := add_pos (e p hp) (e q hq)
  --> e2 : ∀ p < 543, ∀ q < 543, 0 < ex p + ex q
  have hb p (hp : p<543) : Trial (bas p) := by have := e p hp; unfold bas; /-> this : 0 < ex p  ⊢ Trial (gto (ex p) !₂[ce p 0, ce p 1, ce p 2] fun x => 0) -/ fun_prop (disch := assumption)
  have o := orbitals_of_gramSchmidt (n:=156) (U:=pU) hb pS co pW (fun p hp q hq => by
    --> p : ℕ;  hp : p < 543;  q : ℕ;  hq : q < 543  ⊢ ∫ (y : Space), bas p y * bas q y = pS p q
    unfold bas; rw [gto_overlap (e2 p hp q hq)]; simp [pS,Fin.prod_univ_three,prod_range_succ]) (fun j _ i _ => by rw [pW]; simp only [pSC,Finset.sum_attach (range i) (fun k => pW k j*pW k i/pW k k)]) (fun i p => by rw [pU]) hw
  --> o : Orbitals 156 (combine 543 bas pU)
  have H p (hp : p<543) q (hq : q<543) : form₁ (fun y => -(nuclei.map fun n => n.1/‖y-n.2‖).sum) (bas p) (bas q)=pH p q := by
    have a := hb p hp
    --> a : Trial (bas p)
    have b := hb q hq
    --> b : Trial (bas q)
    simp only [nuc_eq,sum_nucleiOf]
    --> ⊢ form₁ (fun y => -∑ x ∈ range 97, nZ x / ‖y - !₂[nX x 0, nX x 1, nX x 2]‖) (bas p) (bas q) = pH p q
    rw [form₁_eq (by fun_prop) a b,pH,sub_eq_add_neg]
    refine congrArg₂ _ ?_ ?_
    --> ⊢ ∑ k, (∫ (x : Space), pd (unit k) (bas p) x * pd (unit k) (bas q) x) / 2 = ∑ k ∈ range 3, (∏ j ∈ range 3, if j = k then qm_slopes (ex p) (ce p j) 0 (ex q) (ce q j) 0 else qm_overlap (ex p) (ce p j) 0 (ex q) (ce q j) 0) / 2
    · simp only [bas,gto_slopes (e2 p hp q hq),Fin.sum_univ_three,Fin.prod_univ_three,sum_range_succ,prod_range_succ]; simp
    --> ⊢ ∫ (x : Space), (-∑ x_1 ∈ range 97, nZ x_1 / ‖x - !₂[nX x_1 0, nX x_1 1, nX x_1 2]‖) * (bas p x * bas q x) = -∑ a ∈ range 97, nZ a * (2 * π * pK p q * boys 0 (pA p q * ∑ k ∈ range 3, (pC p q k - nX a k) ^ 2))
    · simp only [neg_mul,integral_neg,sum_mul]
      --> ⊢ -∫ (a : Space), ∑ i ∈ range 97, nZ i / ‖a - !₂[nX i 0, nX i 1, nX i 2]‖ * (bas p a * bas q a) = …
      rw [integral_finset_sum _ (fun _ _ => by fun_prop)]
      --> ⊢ -∑ i ∈ range 97, ∫ (a : Space), … = …
      refine congrArg _ (sum_congr rfl fun c _ => ?_)
      --> c : ℕ;  x✝ : c ∈ range 97
      --> ⊢ ∫ (a : Space), nZ c / ‖a - !₂[nX c 0, nX c 1, nX c 2]‖ * (bas p a * bas q a) = nZ c * (2 * π * pK p q * boys 0 (pA p q * ∑ k ∈ range 3, (pC p q k - nX c k) ^ 2))
      simp only [div_eq_mul_one_div (nZ c),mul_assoc (nZ c),integral_const_mul,bas,gto_coulomb (e2 p hp q hq)]
      --> ⊢ nZ c * (2 * π / (ex p + ex q) * hermiteSum (ex p) !₂[ce p 0, ce p 1, ce p 2] (fun x => 0) (ex q) !₂[ce q 0, ce q 1, ce q 2] (fun x => 0) fun t => hermiteCoulomb 0 (ex p + ex q) t (productCentre (ex p) !₂[ce p 0, ce p 1, ce p 2] (ex q) !₂[ce q 0, ce q 1, ce q 2] - !₂[nX c 0, nX c 1, nX c 2])) = …
      congr 1
      --> ⊢ … = 2 * π * pK p q * …
      simp [hermiteSum,hermiteCoulomb_zero,productCentre,pK,pA,pC,sum_range_succ,prod_range_succ]; ring
  have G p (hp : p<543) q (hq : q<543) r (hr : r<543) s (hs : s<543) : ∫ y, ∫ z, (bas p*bas q) y*(bas r*bas s) z/‖y-z‖ = (2*π^2*√π)*(pK p q*pK r s*pF p q r s) := by
    simp only [Pi.mul_apply,bas]; rw [gto_repulsion (e2 p hp q hq) (e2 r hr s hs),← div_div]
    simp [hermiteSum,hermiteCoulomb_zero,productCentre,pK,pA,pC,pF,prod_range_succ,sqrt_div pi_pos.le]; ring
  have B p (hp : p<543) q (hq : q<543) r (hr : r<543) s (hs : s<543) : pT p q r s ≤ 12*pB p q*pB r s := by
    have a : 1/2 ≤ √(pA p q+pA r s) := le_sqrt_of_sq_le (by unfold pA; /-> ⊢ (1 / 2) ^ 2 ≤ ex p + ex q + (ex r + ex s) -/ linarith [he p hp,he q hq,he r hr,he s hs])
    have a1 : 0<pA p q := e2 p hp q hq
    have a2 : 0<pA r s := e2 r hr s hs
    have f : |pF p q r s| ≤ 2 := by
      rw [pF,abs_of_nonneg (div_nonneg (boys_nonneg _ _) (sqrt_nonneg _)),div_le_iff₀ (by linarith)]
      --> ⊢ boys 0 (pA p q * pA r s / (pA p q + pA r s) * ((pC p q 0 - pC r s 0) ^ 2 + (pC p q 1 - pC r s 1) ^ 2 + (pC p q 2 - pC r s 2) ^ 2)) ≤ 2 * √(pA p q + pA r s)
      refine (boys_antitone 0 (a:=0) (by positivity)).trans ?_
      --> ⊢ boys 0 0 ≤ 2 * √(pA p q + pA r s)
      rw [boys_at_zero]; norm_num; /-> ⊢ 1 ≤ 2 * √(pA p q + pA r s) -/ linarith
    have m p hp q hq r hr s hs := abs_le.1 ((abs_mul _ _).trans_le (mul_le_mul (hd p hp q hq) (hd r hr s hs) (abs_nonneg _) ((abs_nonneg _).trans (hd p hp q hq))))
    --> m : ∀ p < 543, ∀ q < 543, ∀ r < 543, ∀ s < 543, -(pD p * pD q * (pD r * pD s)) ≤ pP p q * pP r s ∧ pP p q * pP r s ≤ pD p * pD q * (pD r * pD s)
    have g : |4*pP p q*pP r s-pP p s*pP q r-pP p r*pP q s| ≤ 6*pD p*pD q*pD r*pD s := by
      have x := m p hp q hq r hr s hs
      --> x : -(pD p * pD q * (pD r * pD s)) ≤ pP p q * pP r s ∧ pP p q * pP r s ≤ pD p * pD q * (pD r * pD s)
      have y := m p hp s hs q hq r hr
      --> y : -(pD p * pD s * (pD q * pD r)) ≤ pP p s * pP q r ∧ pP p s * pP q r ≤ pD p * pD s * (pD q * pD r)
      have z := m p hp r hr q hq s hs
      --> z : -(pD p * pD r * (pD q * pD s)) ≤ pP p r * pP q s ∧ pP p r * pP q s ≤ pD p * pD r * (pD q * pD s)
      rw [abs_le]; /-> ⊢ -(6 * pD p * pD q * pD r * pD s) ≤ … ∧ 4 * pP p q * pP r s - pP p s * pP q r - pP p r * pP q s ≤ 6 * pD p * pD q * pD r * pD s -/ constructor <;> linarith [x.1,x.2,y.1,y.2,z.1,z.2]
    refine (le_abs_self _).trans ?_
    --> ⊢ |pT p q r s| ≤ 12 * pB p q * pB r s
    simp only [pT,abs_mul]
    --> ⊢ |4 * pP p q * pP r s - pP p s * pP q r - pP p r * pP q s| * (|pK p q| * |pK r s| * |pF p q r s|) ≤ 12 * pB p q * pB r s
    refine (mul_le_mul g (mul_le_mul_of_nonneg_left f (by positivity)) (by positivity) ((abs_nonneg _).trans g)).trans_eq ?_
    --> ⊢ 6 * pD p * pD q * pD r * pD s * (|pK p q| * |pK r s| * 2) = 12 * pB p q * pB r s
    unfold pB; /-> ⊢ … = 12 * (|pK p q| * pD p * pD q) * (|pK r s| * pD r * pD s) -/ ring
  have N : 156+156=312 := rfl
  obtain ⟨t,pa,n⟩ := occupy_spec o o N
  --> t : Trial (occupy 312 156 (combine 543 bas pU) (combine 543 bas pU))
  --> pa : Pauli 156 (occupy 312 156 (combine 543 bas pU) (combine 543 bas pU))
  --> n : ∫ (x : Config 312), occupy 312 156 (combine 543 bas pU) (combine 543 bas pU) x ^ 2 = 1
  have E := (elements_molecule 312 156 nuclei).density hb (P:=pP) (Q:=pP) o o N (fun _ _ => rfl) (fun _ _ => rfl)
  refine not_le.2 ((regular_molecule 312 156 nuclei).groundEnergy_lt ((smoothable_pauli 156).admits t pa) ?_)
  --> ⊢ (molecule 312 156 nuclei).energy (occupy 312 156 (combine 543 bas pU) (combine 543 bas pU)) < -1799.69 * ∫ (x : Config 312), occupy 312 156 (combine 543 bas pU) (combine 543 bas pU) x ^ 2
  rw [n,mul_one,← form_self,E,rep_eq]
  --> ⊢ nRep + ∑ p ∈ range 543, ∑ q ∈ range 543, (pP p q + pP p q) * form₁ (fun y => -(List.map (fun n => n.1 / ‖y - n.2‖) nuclei).sum) (bas p) (bas q) + (∑ p ∈ range 543, ∑ q ∈ range 543, ∑ r ∈ range 543, ∑ s ∈ range 543, ((pP p q + pP p q) * (pP r s + pP r s) - pP p s * pP q r - pP p s * pP q r) * ∫ (y : Space) (z : Space), (bas p * bas q) y * (bas r * bas s) z / ‖y - z‖) / 2 < -1799.69
  refine lt_of_le_of_lt (add_le_add (add_le_add le_rfl ?_) ?_) hE
  --> ⊢ … ≤ ∑ p ∈ range 543, ∑ q ∈ range 543, (pP p q + pP p q) * pH p q
  · exact sum_le_sum fun p hp => sum_le_sum fun q hq => by rw [H p (mem_range.1 hp) q (mem_range.1 hq)]
  --> ⊢ … ≤ π ^ 2 * √π * ∑ p ∈ range 543, ∑ r ∈ range (p + 1), wt p r * pR p r
  rw [sum_congr rfl fun p hp => sum_congr rfl fun q hq => Eq.trans (sum_congr rfl fun r hr => sum_congr rfl fun s hs => congrArg (_ * ·) (G p (mem_range.1 hp) q (mem_range.1 hq) r (mem_range.1 hr) s (mem_range.1 hs))) (exch 543 p q _)]
  --> ⊢ (∑ p ∈ range 543, ∑ q ∈ range 543, 2 * π ^ 2 * √π * ∑ r ∈ range 543, ∑ s ∈ range 543, pT p q r s) / 2 ≤ …
  simp only [← mul_sum]
  --> ⊢ (2 * π ^ 2 * √π * ∑ i ∈ range 543, ∑ i_1 ∈ range 543, ∑ r ∈ range 543, ∑ s ∈ range 543, pT i i_1 r s) / 2 ≤ …
  rw [eight,show ∀ x : ℝ, 2*π^2*√π*x/2=π^2*√π*x from fun x => by ring]
  --> ⊢ π ^ 2 * √π * ∑ p ∈ range 543, ∑ r ∈ range (p + 1), wt p r * ∑ q ∈ range (p + 1), wt p q * ∑ s ∈ range (r + 1), wt r s * pT p q r s ≤ …
  have w p q : 0≤wt p q := by unfold wt; /-> ⊢ 0 ≤ if p = q then 1 else 2 -/ split_ifs <;> norm_num
  unfold pR
  --> ⊢ … ≤ π ^ 2 * √π * ∑ p ∈ range 543, ∑ r ∈ range (p + 1), wt p r * ∑ q ∈ range (p + 1), wt p q * if pB p q < 1e-9 then 12 * pB p q * pV r else ∑ s ∈ range (r + 1), wt r s * if pB p q * pB r s < 2e-10 then 12 * pB p q * pB r s else pT p q r s
  gcongr with p hp r hr q hq
  --> p : ℕ;  hp : p ∈ range 543;  r : ℕ;  hr : r ∈ range (p + 1)  ⊢ 0 ≤ wt p r
  any_goals exact w _ _
  --> p : ℕ;  hp : p ∈ range 543;  r : ℕ;  hr : r ∈ range (p + 1);  q : ℕ;  hq : q ∈ range (p + 1)
  --> ⊢ ∑ s ∈ range (r + 1), wt r s * pT p q r s ≤ if pB p q < 1e-9 then 12 * pB p q * pV r else ∑ s ∈ range (r + 1), wt r s * if pB p q * pB r s < 2e-10 then 12 * pB p q * pB r s else pT p q r s
  simp only [mem_range] at hp hr hq
  --> hp : p < 543;  hr : r < p + 1;  hq : q < p + 1
  have b s (hs : s ∈ range (r+1)) := B p hp q (by omega) r (by omega) s (by have := mem_range.1 hs; /-> s : ℕ;  hs : s ∈ range (r + 1);  this : s < r + 1  ⊢ s < 543 -/ omega)
  --> b : ∀ s ∈ range (r + 1), pT p q r s ≤ 12 * pB p q * pB r s
  split_ifs
  --> h✝ : pB p q < 1e-9  ⊢ ∑ s ∈ range (r + 1), wt r s * pT p q r s ≤ 12 * pB p q * pV r
  · rw [pV,mul_sum]
    --> ⊢ ∑ s ∈ range (r + 1), wt r s * pT p q r s ≤ ∑ i ∈ range (r + 1), 12 * pB p q * (wt r i * pB r i)
    exact sum_le_sum fun s hs => (mul_le_mul_of_nonneg_left (b s hs) (w _ _)).trans_eq (by ring)
  --> h✝ : ¬pB p q < 1e-9
  --> ⊢ ∑ s ∈ range (r + 1), wt r s * pT p q r s ≤ ∑ s ∈ range (r + 1), wt r s * if pB p q * pB r s < 2e-10 then 12 * pB p q * pB r s else pT p q r s
  · refine sum_le_sum fun s hs => mul_le_mul_of_nonneg_left ?_ (w _ _)
    --> s : ℕ;  hs : s ∈ range (r + 1)
    --> ⊢ pT p q r s ≤ if pB p q * pB r s < 2e-10 then 12 * pB p q * pB r s else pT p q r s
    split_ifs
    --> h✝ : pB p q * pB r s < 2e-10  ⊢ pT p q r s ≤ 12 * pB p q * pB r s
    exacts [b s hs,le_rfl]
end

-- Module Main
theorem Facts.Lower (h : _root_.Facts) : Lower.Facts :=
  ⟨h.1, h.2.1, h.2.2.1, h.2.2.2.1, h.2.2.2.2.1, trivial⟩
theorem Facts.Upper (h : _root_.Facts) : Upper.Facts :=
  ⟨h.2.2.2.2.2.1, h.2.2.2.2.2.2.1, h.2.2.2.2.2.2.2.1, h.2.2.2.2.2.2.2.2.1, trivial⟩
section
theorem main : Facts → Claim (-2708.61) ∧ ¬Claim (-1799.69) :=
  fun h => ⟨loB h.Lower, upB h.Upper⟩
end
```
